# Energy of the cluster Be₂H₆²⁺: bounds proved in Lean

## Problem

I want rigorous lower and upper bounds on the ground-state energy of the cluster Be₂H₆²⁺, in hartree. It has 12 electrons, whose total spin is free. The Hamiltonian is the nonrelativistic Coulomb one, with fixed point nuclei, and the energy includes their repulsion. The Lean file below gives their positions in bohr.

## Result

The exact value is between -398.8 and 21.41.

## The claim in Lean 4

```lean
import Mathlib

open MeasureTheory

abbrev Space := EuclideanSpace ℝ (Fin 3)

/-- `N` quantum particles: their masses, their potential energy, and a condition on their wave function. -/
structure Particles (N : ℕ) where
  mass : Fin N → ℝ
  potential : (Fin N → Space) → ℝ
  Allowed : ((Fin N → Space) → ℝ) → Prop

def Particles.IsState {N : ℕ} (S : Particles N) (ψ : (Fin N → Space) → ℝ) : Prop :=
  ContDiff ℝ (⊤ : ℕ∞) ψ ∧ HasCompactSupport ψ ∧ S.Allowed ψ ∧ ∫ x, ψ x ^ 2 = 1

noncomputable def kinetic {N : ℕ} (mass : Fin N → ℝ) (ψ : (Fin N → Space) → ℝ)
    (x : Fin N → Space) : ℝ :=
  ∑ i, ∑ k, fderiv ℝ ψ x (Pi.single i (EuclideanSpace.single k 1)) ^ 2 / (2 * mass i)

noncomputable def Particles.energy {N : ℕ} (S : Particles N) (ψ : (Fin N → Space) → ℝ) : ℝ :=
  ∫ x, (kinetic S.mass ψ x + S.potential x * ψ x ^ 2)

noncomputable def Particles.groundEnergy {N : ℕ} (S : Particles N) : ℝ :=
  sInf (S.energy '' {ψ | S.IsState ψ})

/-- The Pauli principle for electrons, of which the first `up` have spin up and the rest spin down. -/
def Pauli {N : ℕ} (up : ℕ) (ψ : (Fin N → Space) → ℝ) : Prop :=
  ∀ i j : Fin N, i ≠ j → (i.val < up ↔ j.val < up) → ∀ x, ψ (x ∘ Equiv.swap i j) = -ψ x

/-- The Coulomb energy of electrons at `x`, among nuclei given as (charge, position). -/
noncomputable def coulomb {N : ℕ} (nuclei : List (ℝ × Space)) (x : Fin N → Space) : ℝ :=
  ∑ i, ((∑ j ∈ Finset.Iio i, 1 / ‖x i - x j‖) - (nuclei.map fun n => n.1 / ‖x i - n.2‖).sum)

/-- The Coulomb repulsion of the nuclei, with each pair counted once. -/
noncomputable def nuclearRepulsion : List (ℝ × Space) → ℝ
  | [] => 0
  | n :: rest => (rest.map fun m => n.1 * m.1 / ‖n.2 - m.2‖).sum + nuclearRepulsion rest

/-- `N` electrons, `up` of them with spin up, among fixed nuclei. -/
noncomputable def molecule (N up : ℕ) (nuclei : List (ℝ × Space)) : Particles N where
  mass _ := 1
  potential x := coulomb nuclei x + nuclearRepulsion nuclei
  Allowed := Pauli up

/-- The same particles, with a further condition on their wave function. -/
def Particles.restrict {N : ℕ} (S : Particles N) (P : ((Fin N → Space) → ℝ) → Prop) : Particles N :=
  { S with Allowed := fun ψ => S.Allowed ψ ∧ P ψ }

/-- The same particles, with `V` added to their potential energy. -/
def Particles.perturb {N : ℕ} (S : Particles N) (V : (Fin N → Space) → ℝ) : Particles N :=
  { S with potential := fun x => S.potential x + V x }

/-- The energy levels, by the min-max principle. They are counted from 0, with multiplicity. -/
noncomputable def Particles.level {N : ℕ} (S : Particles N) (k : ℕ) : ℝ :=
  sInf {E | ∃ ψ : Fin (k + 1) → (Fin N → Space) → ℝ, ∀ c : Fin (k + 1) → ℝ, ∑ a, c a ^ 2 = 1 →
    S.IsState (∑ a, c a • ψ a) ∧ S.energy (∑ a, c a • ψ a) ≤ E}

noncomputable def mean {N : ℕ} (f ψ : (Fin N → Space) → ℝ) : ℝ :=
  ∫ x, f x * ψ x ^ 2

/-- The value of `A` in the ground state, or its least value if there are several: the lower limit of
`A ψ` as the energy of `ψ` tends to the lowest. -/
noncomputable def Particles.groundValue {N : ℕ} (S : Particles N) (A : ((Fin N → Space) → ℝ) → ℝ) : ℝ :=
  sSup {a | ∃ ε > 0, ∀ ψ, S.IsState ψ → S.energy ψ ≤ S.groundEnergy + ε → a ≤ A ψ}

noncomputable def nuclei : List (ℝ × Space) :=
  [(4, !₂[0, 0, 1.865]), (4, !₂[0, 0, -1.864]), (1, !₂[0.015, -2.027, 0.002]),
   (1, !₂[0.052, 0.751, -4.795]), (1, !₂[-0.011, 0.753, 4.792]), (1, !₂[-0.015, 2.027, 0.002]),
   (1, !₂[0.011, -0.753, 4.792]), (1, !₂[-0.052, -0.751, -4.795])]

noncomputable def quantity : ℝ :=
  (molecule 12 6 nuclei).groundEnergy

def Claim (bound : ℝ) : Prop :=
  bound ≤ quantity
```

No numerical facts are assumed, so `Facts` below is just `True`.

## Proof

Comments that start with `-->` or `/->` are Lean's own output: what is new in the first goal and its hypotheses before the next tactic, apart from very long entries. In them, … is a subterm that hasn't changed since that goal or hypothesis was last shown.

```lean
set_option maxHeartbeats 1500000
noncomputable section
open Filter Topology
lemma d01 : 3.728 ≤ ‖(!₂[0, 0, 1.865]:Space)-(!₂[0, 0, -1.864]:Space)‖ := by
 rw [EuclideanSpace.norm_eq]; apply Real.le_sqrt_of_sq_le; simp [Fin.sum_univ_three]; /-> ⊢ 3.728 ^ 2 ≤ (1.865 + 1.864) ^ 2 -/ norm_num
lemma d02 : 2.753 ≤ ‖(!₂[0, 0, 1.865]:Space)-(!₂[0.015, -2.027, 0.002]:Space)‖ := by
 rw [EuclideanSpace.norm_eq]; apply Real.le_sqrt_of_sq_le; simp [Fin.sum_univ_three]; /-> ⊢ 2.753 ^ 2 ≤ 15e-3 ^ 2 + 2.027 ^ 2 + (1.865 - 2e-3) ^ 2 -/ norm_num
lemma d03 : 6.702 ≤ ‖(!₂[0, 0, 1.865]:Space)-(!₂[0.052, 0.751, -4.795]:Space)‖ := by
 rw [EuclideanSpace.norm_eq]; apply Real.le_sqrt_of_sq_le; simp [Fin.sum_univ_three]; /-> ⊢ 6.702 ^ 2 ≤ 52e-3 ^ 2 + 0.751 ^ 2 + (1.865 + 4.795) ^ 2 -/ norm_num
lemma d04 : 3.022 ≤ ‖(!₂[0, 0, 1.865]:Space)-(!₂[-0.011, 0.753, 4.792]:Space)‖ := by
 rw [EuclideanSpace.norm_eq]; apply Real.le_sqrt_of_sq_le; simp [Fin.sum_univ_three]; /-> ⊢ 3.022 ^ 2 ≤ 11e-3 ^ 2 + 0.753 ^ 2 + (1.865 - 4.792) ^ 2 -/ norm_num
lemma d05 : 2.753 ≤ ‖(!₂[0, 0, 1.865]:Space)-(!₂[-0.015, 2.027, 0.002]:Space)‖ := …  -- left out, as it's much like another proof
lemma d06 : 3.022 ≤ ‖(!₂[0, 0, 1.865]:Space)-(!₂[0.011, -0.753, 4.792]:Space)‖ := …  -- left out, as it's much like another proof
lemma d07 : 6.702 ≤ ‖(!₂[0, 0, 1.865]:Space)-(!₂[-0.052, -0.751, -4.795]:Space)‖ := by
 rw [EuclideanSpace.norm_eq]; apply Real.le_sqrt_of_sq_le; simp [Fin.sum_univ_three]; norm_num
lemma d10 : 3.728 ≤ ‖(!₂[0, 0, -1.864]:Space)-(!₂[0, 0, 1.865]:Space)‖ := by
 rw [EuclideanSpace.norm_eq]; apply Real.le_sqrt_of_sq_le; simp [Fin.sum_univ_three]; /-> ⊢ 3.728 ^ 2 ≤ (-1.864 - 1.865) ^ 2 -/ norm_num
lemma d12 : 2.755 ≤ ‖(!₂[0, 0, -1.864]:Space)-(!₂[0.015, -2.027, 0.002]:Space)‖ := by
 rw [EuclideanSpace.norm_eq]; apply Real.le_sqrt_of_sq_le; simp [Fin.sum_univ_three]; /-> ⊢ 2.755 ^ 2 ≤ 15e-3 ^ 2 + 2.027 ^ 2 + (-1.864 - 2e-3) ^ 2 -/ norm_num
lemma d13 : 3.026 ≤ ‖(!₂[0, 0, -1.864]:Space)-(!₂[0.052, 0.751, -4.795]:Space)‖ := by
 rw [EuclideanSpace.norm_eq]; apply Real.le_sqrt_of_sq_le; simp [Fin.sum_univ_three]; /-> ⊢ 3.026 ^ 2 ≤ 52e-3 ^ 2 + 0.751 ^ 2 + (-1.864 + 4.795) ^ 2 -/ norm_num
lemma d14 : 6.698 ≤ ‖(!₂[0, 0, -1.864]:Space)-(!₂[-0.011, 0.753, 4.792]:Space)‖ := by
 rw [EuclideanSpace.norm_eq]; apply Real.le_sqrt_of_sq_le; simp [Fin.sum_univ_three]; /-> ⊢ 6.698 ^ 2 ≤ 11e-3 ^ 2 + 0.753 ^ 2 + (-1.864 - 4.792) ^ 2 -/ norm_num
lemma d15 : 2.755 ≤ ‖(!₂[0, 0, -1.864]:Space)-(!₂[-0.015, 2.027, 0.002]:Space)‖ := …  -- left out, as it's much like another proof
lemma d16 : 6.698 ≤ ‖(!₂[0, 0, -1.864]:Space)-(!₂[0.011, -0.753, 4.792]:Space)‖ := …  -- left out, as it's much like another proof
lemma d17 : 3.026 ≤ ‖(!₂[0, 0, -1.864]:Space)-(!₂[-0.052, -0.751, -4.795]:Space)‖ := by
 rw [EuclideanSpace.norm_eq]; apply Real.le_sqrt_of_sq_le; simp [Fin.sum_univ_three]; norm_num
lemma d23 : 5.543 ≤ ‖(!₂[0.015, -2.027, 0.002]:Space)-(!₂[0.052, 0.751, -4.795]:Space)‖ := by
 rw [EuclideanSpace.norm_eq]; apply Real.le_sqrt_of_sq_le; simp [Fin.sum_univ_three]; /-> ⊢ 5.543 ^ 2 ≤ (15e-3 - 52e-3) ^ 2 + (-2.027 - 0.751) ^ 2 + (2e-3 + 4.795) ^ 2 -/ norm_num
lemma d24 : 5.538 ≤ ‖(!₂[0.015, -2.027, 0.002]:Space)-(!₂[-0.011, 0.753, 4.792]:Space)‖ := …  -- left out, as it's much like another proof
lemma d25 : 4.054 ≤ ‖(!₂[0.015, -2.027, 0.002]:Space)-(!₂[-0.015, 2.027, 0.002]:Space)‖ := …  -- left out, as it's much like another proof
lemma d26 : 4.956 ≤ ‖(!₂[0.015, -2.027, 0.002]:Space)-(!₂[0.011, -0.753, 4.792]:Space)‖ := …  -- left out, as it's much like another proof
lemma d27 : 4.964 ≤ ‖(!₂[0.015, -2.027, 0.002]:Space)-(!₂[-0.052, -0.751, -4.795]:Space)‖ := by
 rw [EuclideanSpace.norm_eq]; apply Real.le_sqrt_of_sq_le; simp [Fin.sum_univ_three]; /-> ⊢ 4.964 ^ 2 ≤ (15e-3 + 52e-3) ^ 2 + (-2.027 + 0.751) ^ 2 + (2e-3 + 4.795) ^ 2 -/ norm_num
lemma d34 : 9.587 ≤ ‖(!₂[0.052, 0.751, -4.795]:Space)-(!₂[-0.011, 0.753, 4.792]:Space)‖ := by
 rw [EuclideanSpace.norm_eq]; apply Real.le_sqrt_of_sq_le; simp [Fin.sum_univ_three]; /-> ⊢ 9.587 ^ 2 ≤ (52e-3 + 11e-3) ^ 2 + (0.751 - 0.753) ^ 2 + (-4.795 - 4.792) ^ 2 -/ norm_num
lemma d35 : 4.964 ≤ ‖(!₂[0.052, 0.751, -4.795]:Space)-(!₂[-0.015, 2.027, 0.002]:Space)‖ := …  -- left out, as it's much like another proof
lemma d36 : 9.704 ≤ ‖(!₂[0.052, 0.751, -4.795]:Space)-(!₂[0.011, -0.753, 4.792]:Space)‖ := by
 rw [EuclideanSpace.norm_eq]; apply Real.le_sqrt_of_sq_le; simp [Fin.sum_univ_three]; /-> ⊢ 9.704 ^ 2 ≤ (52e-3 - 11e-3) ^ 2 + (0.751 + 0.753) ^ 2 + (-4.795 - 4.792) ^ 2 -/ norm_num
lemma d37 : 1.505 ≤ ‖(!₂[0.052, 0.751, -4.795]:Space)-(!₂[-0.052, -0.751, -4.795]:Space)‖ := by
 rw [EuclideanSpace.norm_eq]; apply Real.le_sqrt_of_sq_le; simp [Fin.sum_univ_three]; /-> ⊢ 1.505 ^ 2 ≤ (52e-3 + 52e-3) ^ 2 + (0.751 + 0.751) ^ 2 -/ norm_num
lemma d45 : 4.956 ≤ ‖(!₂[-0.011, 0.753, 4.792]:Space)-(!₂[-0.015, 2.027, 0.002]:Space)‖ := by
 rw [EuclideanSpace.norm_eq]; apply Real.le_sqrt_of_sq_le; simp [Fin.sum_univ_three]; /-> ⊢ 4.956 ^ 2 ≤ (-11e-3 + 15e-3) ^ 2 + (0.753 - 2.027) ^ 2 + (4.792 - 2e-3) ^ 2 -/ norm_num
lemma d46 : 1.506 ≤ ‖(!₂[-0.011, 0.753, 4.792]:Space)-(!₂[0.011, -0.753, 4.792]:Space)‖ := by
 rw [EuclideanSpace.norm_eq]; apply Real.le_sqrt_of_sq_le; simp [Fin.sum_univ_three]; /-> ⊢ 1.506 ^ 2 ≤ (-11e-3 - 11e-3) ^ 2 + (0.753 + 0.753) ^ 2 -/ norm_num
lemma d47 : 9.704 ≤ ‖(!₂[-0.011, 0.753, 4.792]:Space)-(!₂[-0.052, -0.751, -4.795]:Space)‖ := by
 rw [EuclideanSpace.norm_eq]; apply Real.le_sqrt_of_sq_le; simp [Fin.sum_univ_three]; /-> ⊢ 9.704 ^ 2 ≤ (-11e-3 + 52e-3) ^ 2 + (0.753 + 0.751) ^ 2 + (4.792 + 4.795) ^ 2 -/ norm_num
lemma d56 : 5.538 ≤ ‖(!₂[-0.015, 2.027, 0.002]:Space)-(!₂[0.011, -0.753, 4.792]:Space)‖ := …  -- left out, as it's much like another proof
lemma d57 : 5.543 ≤ ‖(!₂[-0.015, 2.027, 0.002]:Space)-(!₂[-0.052, -0.751, -4.795]:Space)‖ := …  -- left out, as it's much like another proof
lemma d67 : 9.587 ≤ ‖(!₂[0.011, -0.753, 4.792]:Space)-(!₂[-0.052, -0.751, -4.795]:Space)‖ := …  -- left out, as it's much like another proof
lemma nr : 21.2≤nuclearRepulsion nuclei ∧ nuclearRepulsion nuclei≤21.4 := by
 simp only [nuclei,nuclearRepulsion,List.map,List.sum_cons,List.sum_nil]
 have := div_le_div_of_nonneg_left (show (0:ℝ)≤4*4 by norm_num) (by norm_num) d01
 have := div_le_div_of_nonneg_left (show (0:ℝ)≤4*4 by norm_num) (lt_of_lt_of_le (by norm_num) d01) (show _≤(3.730:ℝ) by rw [EuclideanSpace.norm_eq,Real.sqrt_le_iff]; simp [Fin.sum_univ_three]; norm_num)
 have := div_le_div_of_nonneg_left (show (0:ℝ)≤4*1 by norm_num) (by norm_num) d02
 have := div_le_div_of_nonneg_left (show (0:ℝ)≤4*1 by norm_num) (lt_of_lt_of_le (by norm_num) d02) (show _≤(2.755:ℝ) by rw [EuclideanSpace.norm_eq,Real.sqrt_le_iff]; simp [Fin.sum_univ_three]; norm_num)
 have := div_le_div_of_nonneg_left (show (0:ℝ)≤4*1 by norm_num) (by norm_num) d12
 have := div_le_div_of_nonneg_left (show (0:ℝ)≤4*1 by norm_num) (lt_of_lt_of_le (by norm_num) d12) (show _≤(2.757:ℝ) by rw [EuclideanSpace.norm_eq,Real.sqrt_le_iff]; simp [Fin.sum_univ_three]; norm_num)
 have := div_le_div_of_nonneg_left (show (0:ℝ)≤4*1 by norm_num) (by norm_num) d03
 have := div_le_div_of_nonneg_left (show (0:ℝ)≤4*1 by norm_num) (lt_of_lt_of_le (by norm_num) d03) (show _≤(6.704:ℝ) by rw [EuclideanSpace.norm_eq,Real.sqrt_le_iff]; simp [Fin.sum_univ_three]; norm_num)
 have := div_le_div_of_nonneg_left (show (0:ℝ)≤4*1 by norm_num) (by norm_num) d13
 … (46 more lines like those above)
 have := div_le_div_of_nonneg_left (show (0:ℝ)≤1*1 by norm_num) (lt_of_lt_of_le (by norm_num) d67) (show _≤(9.589:ℝ) by rw [EuclideanSpace.norm_eq,Real.sqrt_le_iff]; simp [Fin.sum_univ_three]; norm_num)
 constructor <;> linarith
def R (e:ℝ) (y:Space) := √(∑ k,y k^2+e)
lemma Rp {e:ℝ} (h:0<e) (y) : 0<R e y := by unfold R; positivity
lemma R0 (y) : R 0 y=‖y‖ := by simp [R,EuclideanSpace.norm_eq]
lemma tri {e d:ℝ} (h:0<e) (y:Space) {a b:Space} (H:d≤‖a-b‖) : d≤R e (y-a)+R e (y-b) := by
 have k (z) : ‖z‖≤R e z := by rw [←R0]; unfold R; /-> ⊢ √(∑ k, z.ofLp k ^ 2 + 0) ≤ √(∑ k, z.ofLp k ^ 2 + e) -/ gcongr
 have := dist_triangle_left a b y
 --> this : dist a b ≤ dist y a + dist y b
 simp only [dist_eq_norm] at this
 --> this : ‖a - b‖ ≤ ‖y - a‖ + ‖y - b‖
 linarith [k (y-a),k (y-b)]
def w (r:ℝ) := (r+1)⁻¹
lemma wm {a b:ℝ} (h:0≤a) (k:a≤b) : w b≤w a := by unfold w; /-> ⊢ (b + 1)⁻¹ ≤ (a + 1)⁻¹ -/ gcongr
lemma pair {a b:ℝ} (h:0<a) (k:0<b) (l:4≤a+b) : w a+w b≤6/5 := by
 unfold w; field_simp; /-> ⊢ (b + 1 + (a + 1)) * 5 ≤ (a + 1) * (b + 1) * 6 -/ nlinarith [mul_pos h k]
lemma near {a:ℝ} (h:0<a) (k:a≤1.36) : 4*w a+10*w (2.7-a)≤7 := by
 unfold w
 --> ⊢ 4 * (a + 1)⁻¹ + 10 * (2.7 - a + 1)⁻¹ ≤ 7
 rw [←div_eq_mul_inv,←div_eq_mul_inv,div_add_div _ _ (by linarith) (by linarith),div_le_iff₀ (by nlinarith)]
 --> ⊢ 4 * (2.7 - a + 1) + (a + 1) * 10 ≤ 7 * ((a + 1) * (2.7 - a + 1))
 nlinarith
def Z : Fin 8→ℝ := ![4,4,1,1,1,1,1,1]
lemma Zp (n) : 0≤Z n := by fin_cases n <;> simp [Z]
def P : Fin 8→Space := ![(!₂[0, 0, 1.865]:Space),(!₂[0, 0, -1.864]:Space),(!₂[0.015, -2.027, 0.002]:Space),(!₂[0.052, 0.751, -4.795]:Space),(!₂[-0.011, 0.753, 4.792]:Space),(!₂[-0.015, 2.027, 0.002]:Space),(!₂[0.011, -0.753, 4.792]:Space),(!₂[-0.052, -0.751, -4.795]:Space)]
lemma SS {e:ℝ} (h:0<e) (y) : ∑ n,Z n*w (R e (y-P n))≤7 := by
 let r n := R e (y-P n)
 have p (n) : 0<r n := Rp h _
 rw [Fin.sum_univ_eight]
 --> ⊢ Z 0 * w (R e (y - P 0)) + Z 1 * w (R e (y - P 1)) + Z 2 * w (R e (y - P 2)) + Z 3 * w (R e (y - P 3)) + Z 4 * w (R e (y - P 4)) + Z 5 * w (R e (y - P 5)) + Z 6 * w (R e (y - P 6)) + Z 7 * w (R e (y - P 7)) ≤ 7
 change 4*w (r 0)+4*w (r 1)+1*w (r 2)+1*w (r 3)+1*w (r 4)+1*w (r 5)+1*w (r 6)+1*w (r 7)≤7
 rcases le_total (r 0) 1.36 with h0|h0
 --> h0 : r 0 ≤ 1.36
 · have := near (p 0) h0
   --> this : 4 * w (r 0) + 10 * w (2.7 - r 0) ≤ 7
   have := @wm (2.7-r 0) (r 1) (by linarith) (by have : _≤r 0+r 1 := tri h y d01; /-> this : 3.728 ≤ r 0 + r 1  ⊢ 2.7 - r 0 ≤ r 1 -/ linarith)
   --> this : w (r 1) ≤ w (2.7 - r 0)
   have := @wm (2.7-r 0) (r 2) (by linarith) (by have : _≤r 0+r 2 := tri h y d02; /-> this : 2.753 ≤ r 0 + r 2  ⊢ 2.7 - r 0 ≤ r 2 -/ linarith)
   --> this : w (r 2) ≤ w (2.7 - r 0)
   have := @wm (2.7-r 0) (r 3) (by linarith) (by have : _≤r 0+r 3 := tri h y d03; /-> this : 6.702 ≤ r 0 + r 3  ⊢ 2.7 - r 0 ≤ r 3 -/ linarith)
   --> this : w (r 3) ≤ w (2.7 - r 0)
   have := @wm (2.7-r 0) (r 4) (by linarith) (by have : _≤r 0+r 4 := tri h y d04; /-> this : 3.022 ≤ r 0 + r 4  ⊢ 2.7 - r 0 ≤ r 4 -/ linarith)
   --> this : w (r 4) ≤ w (2.7 - r 0)
   have := @wm (2.7-r 0) (r 5) (by linarith) (by have : _≤r 0+r 5 := tri h y d05; /-> this : 2.753 ≤ r 0 + r 5  ⊢ 2.7 - r 0 ≤ r 5 -/ linarith)
   --> this : w (r 5) ≤ w (2.7 - r 0)
   have := @wm (2.7-r 0) (r 6) (by linarith) (by have : _≤r 0+r 6 := tri h y d06; /-> this : 3.022 ≤ r 0 + r 6  ⊢ 2.7 - r 0 ≤ r 6 -/ linarith)
   --> this : w (r 6) ≤ w (2.7 - r 0)
   have := @wm (2.7-r 0) (r 7) (by linarith) (by have : _≤r 0+r 7 := tri h y d07; /-> this : 6.702 ≤ r 0 + r 7  ⊢ 2.7 - r 0 ≤ r 7 -/ linarith)
   --> this : w (r 7) ≤ w (2.7 - r 0)
   linarith
 --> h0 : 1.36 ≤ r 0
 have := wm (by norm_num) h0
 --> this : w (r 0) ≤ w 1.36
 rcases le_total (r 1) 1.36 with h1|h1
 --> h1 : r 1 ≤ 1.36
 · have := near (p 1) h1
   --> this : 4 * w (r 1) + 10 * w (2.7 - r 1) ≤ 7
   have := @wm (2.7-r 1) (r 0) (by linarith) (by have : _≤r 1+r 0 := tri h y d10; /-> this : 3.728 ≤ r 1 + r 0  ⊢ 2.7 - r 1 ≤ r 0 -/ linarith)
   --> this : w (r 0) ≤ w (2.7 - r 1)
   have := @wm (2.7-r 1) (r 2) (by linarith) (by have : _≤r 1+r 2 := tri h y d12; /-> this : 2.755 ≤ r 1 + r 2  ⊢ 2.7 - r 1 ≤ r 2 -/ linarith)
   --> this : w (r 2) ≤ w (2.7 - r 1)
   have := @wm (2.7-r 1) (r 3) (by linarith) (by have : _≤r 1+r 3 := tri h y d13; /-> this : 3.026 ≤ r 1 + r 3  ⊢ 2.7 - r 1 ≤ r 3 -/ linarith)
   --> this : w (r 3) ≤ w (2.7 - r 1)
   have := @wm (2.7-r 1) (r 4) (by linarith) (by have : _≤r 1+r 4 := tri h y d14; /-> this : 6.698 ≤ r 1 + r 4  ⊢ 2.7 - r 1 ≤ r 4 -/ linarith)
   --> this : w (r 4) ≤ w (2.7 - r 1)
   have := @wm (2.7-r 1) (r 5) (by linarith) (by have : _≤r 1+r 5 := tri h y d15; /-> this : 2.755 ≤ r 1 + r 5  ⊢ 2.7 - r 1 ≤ r 5 -/ linarith)
   --> this : w (r 5) ≤ w (2.7 - r 1)
   have := @wm (2.7-r 1) (r 6) (by linarith) (by have : _≤r 1+r 6 := tri h y d16; /-> this : 6.698 ≤ r 1 + r 6  ⊢ 2.7 - r 1 ≤ r 6 -/ linarith)
   --> this : w (r 6) ≤ w (2.7 - r 1)
   have := @wm (2.7-r 1) (r 7) (by linarith) (by have : _≤r 1+r 7 := tri h y d17; /-> this : 3.026 ≤ r 1 + r 7  ⊢ 2.7 - r 1 ≤ r 7 -/ linarith)
   --> this : w (r 7) ≤ w (2.7 - r 1)
   linarith
 --> h1 : 1.36 ≤ r 1
 have := wm (by norm_num) h1
 --> this : w (r 1) ≤ w 1.36
 have := pair (p 2) (p 5) (by have : _≤r 2+r 5 := tri h y d25; /-> this : 4.054 ≤ r 2 + r 5  ⊢ 4 ≤ r 2 + r 5 -/ linarith)
 --> this : w (r 2) + w (r 5) ≤ 6 / 5
 have := pair (p 3) (p 4) (by have : _≤r 3+r 4 := tri h y d34; /-> this : 9.587 ≤ r 3 + r 4  ⊢ 4 ≤ r 3 + r 4 -/ linarith)
 --> this : w (r 3) + w (r 4) ≤ 6 / 5
 have := pair (p 6) (p 7) (by have : _≤r 6+r 7 := tri h y d67; /-> this : 9.587 ≤ r 6 + r 7  ⊢ 4 ≤ r 6 + r 7 -/ linarith)
 --> this : w (r 6) + w (r 7) ≤ 6 / 5
 have : w 1.36≤0.425 := by norm_num [w]
 linarith
def H (r:ℝ) := (r*(r+1))⁻¹
def J (r:ℝ) := (2*r+1)/(r^3*(r+1)^2)
def F (e:ℝ) (y:Space) (k:Fin 3) := ∑ n,Z n*((y-P n) k*H (R e (y-P n)))
def G (e:ℝ) (y:Space) (k:Fin 3) := ∑ n,Z n*(H (R e (y-P n))-(y-P n) k^2*J (R e (y-P n)))
def V (e:ℝ) (y:Space) := ∑ n,Z n/R e (y-P n)
lemma loc {e:ℝ} (h:0<e) (y) : 2*V e y-70≤∑ k,(G e y k-F e y k^2) := by
 have s := SS h y
 --> s : ∑ n, Z n * w (R e (y - P n)) ≤ 7
 have a : ‖∑ n,(Z n*H (R e (y-P n))) • (y-P n)‖≤7 := by
  refine (norm_sum_le_of_le _ fun n _=>?_).trans s
  --> n : Fin 8;  x✝ : n ∈ Finset.univ  ⊢ ‖(Z n * H (R e (y - P n))) • (y - P n)‖ ≤ Z n * w (R e (y - P n))
  generalize y-P n=z
  --> z : Space  ⊢ ‖(Z n * H (R e z)) • z‖ ≤ Z n * w (R e z)
  have := Rp h z
  --> this : 0 < R e z
  have := Zp n
  --> this : 0 ≤ Z n
  have k : ‖z‖≤R e z := by rw [←R0]; unfold R; gcongr
  unfold H w
  --> ⊢ ‖(Z n * (R e z * (R e z + 1))⁻¹) • z‖ ≤ Z n * (R e z + 1)⁻¹
  rw [norm_smul,Real.norm_of_nonneg (by positivity)]
  --> ⊢ Z n * (R e z * (R e z + 1))⁻¹ * ‖z‖ ≤ Z n * (R e z + 1)⁻¹
  refine (mul_le_mul_of_nonneg_left k (by positivity)).trans (le_of_eq ?_)
  --> ⊢ Z n * (R e z * (R e z + 1))⁻¹ * R e z = Z n * (R e z + 1)⁻¹
  field_simp
 have b : ∑ k,F e y k^2≤7^2 := by
  rw [EuclideanSpace.norm_eq,Real.sqrt_le_iff] at a
  --> a : 0 ≤ 7 ∧ ∑ i, ‖(∑ n, (Z n * H (R e (y - P n))) • (y - P n)).ofLp i‖ ^ 2 ≤ 7 ^ 2
  simpa [F,mul_assoc,mul_comm,mul_left_comm] using a.2
 have c : 2*V e y-3*∑ n,Z n*w (R e (y-P n))≤∑ k,G e y k := by
  unfold V G
  --> ⊢ 2 * ∑ n, Z n / R e (y - P n) - 3 * ∑ n, Z n * w (R e (y - P n)) ≤ ∑ k, ∑ n, Z n * (H (R e (y - P n)) - (y - P n).ofLp k ^ 2 * J (R e (y - P n)))
  rw [Finset.sum_comm,Finset.mul_sum,Finset.mul_sum,←Finset.sum_sub_distrib]
  --> ⊢ ∑ x, (2 * (Z x / R e (y - P x)) - 3 * (Z x * w (R e (y - P x)))) ≤ ∑ y_1, ∑ x, Z y_1 * (H (R e (y - P y_1)) - (y - P y_1).ofLp x ^ 2 * J (R e (y - P y_1)))
  refine Finset.sum_le_sum fun n _=>?_
  --> n : Fin 8;  x✝ : n ∈ Finset.univ
  --> ⊢ 2 * (Z n / R e (y - P n)) - 3 * (Z n * w (R e (y - P n))) ≤ ∑ x, Z n * (H (R e (y - P n)) - (y - P n).ofLp x ^ 2 * J (R e (y - P n)))
  generalize y-P n=z
  --> z : Space
  --> ⊢ 2 * (Z n / R e z) - 3 * (Z n * w (R e z)) ≤ ∑ x, Z n * (H (R e z) - z.ofLp x ^ 2 * J (R e z))
  have p := Rp h z
  --> p : 0 < R e z
  have k : ∑ k,z k^2≤R e z^2 := by rw [R,Real.sq_sqrt (by positivity)]; /-> ⊢ ∑ k, z.ofLp k ^ 2 ≤ ∑ k, z.ofLp k ^ 2 + e -/ linarith
  generalize R e z=r at *
  --> r : ℝ;  p : 0 < r;  k : ∑ k, z.ofLp k ^ 2 ≤ r ^ 2
  --> ⊢ 2 * (Z n / r) - 3 * (Z n * w r) ≤ ∑ x, Z n * (H r - z.ofLp x ^ 2 * J r)
  have u : 2/r-3*w r≤3*H r-r^2*J r := by unfold w H J; field_simp; /-> ⊢ (r + 1) * (2 * (r + 1) - r * 3) ≤ 3 * (r + 1) - (2 * r + 1) -/ nlinarith
  have v := mul_le_mul_of_nonneg_left k (mul_nonneg (Zp n) (show 0≤J r by unfold J; /-> ⊢ 0 ≤ (2 * r + 1) / (r ^ 3 * (r + 1) ^ 2) -/ positivity))
  --> v : Z n * J r * ∑ k, z.ofLp k ^ 2 ≤ Z n * J r * r ^ 2
  have t := mul_le_mul_of_nonneg_left u (Zp n)
  --> t : Z n * (2 / r - 3 * w r) ≤ Z n * (3 * H r - r ^ 2 * J r)
  simp only [Fin.sum_univ_three,div_eq_mul_inv] at v t ⊢
  --> v : Z n * J r * (z.ofLp 0 ^ 2 + z.ofLp 1 ^ 2 + z.ofLp 2 ^ 2) ≤ Z n * J r * r ^ 2
  --> t : Z n * (2 * r⁻¹ - 3 * w r) ≤ Z n * (3 * H r - r ^ 2 * J r)
  --> ⊢ 2 * (Z n * r⁻¹) - 3 * (Z n * w r) ≤ Z n * (H r - z.ofLp 0 ^ 2 * J r) + Z n * (H r - z.ofLp 1 ^ 2 * J r) + Z n * (H r - z.ofLp 2 ^ 2 * J r)
  linarith
 rw [Finset.sum_sub_distrib]; /-> ⊢ 2 * V e y - 70 ≤ ∑ x, G e y x - ∑ x, F e y x ^ 2 -/ linarith
lemma der {e:ℝ} (h:0<e) (z:Space) (k) : HasDerivAt (fun t:ℝ=>(z k+t)*H (R e (z+t • EuclideanSpace.single k 1))) (H (R e z)-z k^2*J (R e z)) 0 := by
 have p := Rp h z
 --> p : 0 < R e z
 have i := (hasDerivAt_id' (0:ℝ)).const_add (z k)
 --> i : HasDerivAt (fun x => z.ofLp k + x) 1 0
 have a : HasDerivAt (fun t:ℝ=>∑ j,(z+t • EuclideanSpace.single k 1:Space) j^2+e) (2*z k) 0 := by
  convert! (i.fun_pow 2).add_const (∑ j,z j^2+e-z k^2) using 1
  --> ⊢ … = fun x => (z.ofLp k + x) ^ 2 + (∑ j, z.ofLp j ^ 2 + e - z.ofLp k ^ 2)
  · ext t; /-> t : ℝ  ⊢ … = (z.ofLp k + t) ^ 2 + … -/ fin_cases k <;> simp [Fin.sum_univ_three] <;> ring
  --> ⊢ 2 * z.ofLp k = ↑2 * (z.ofLp k + 0) ^ (2 - 1) * 1
  · simp
 have b : HasDerivAt (fun t:ℝ=>R e (z+t • EuclideanSpace.single k 1)) (2*z k/(2*R e z)) 0 := by
  simpa only [R,zero_smul,add_zero] using a.sqrt (by positivity)
 convert! i.fun_mul ((b.fun_mul (b.add_const 1)).fun_inv (by simp only [zero_smul,add_zero]; positivity)) using 1
 --> ⊢ H (R e z) - z.ofLp k ^ 2 * J (R e z) = 1 * (R e (z + 0 • EuclideanSpace.single k 1) * (R e (z + 0 • EuclideanSpace.single k 1) + 1))⁻¹ + (z.ofLp k + 0) * (-(2 * z.ofLp k / (2 * R e z) * (R e (z + 0 • EuclideanSpace.single k 1) + 1) + R e (z + 0 • EuclideanSpace.single k 1) * (2 * z.ofLp k / (2 * R e z))) / (R e (z + 0 • EuclideanSpace.single k 1) * (R e (z + 0 • EuclideanSpace.single k 1) + 1)) ^ 2)
 simp only [zero_smul,add_zero,H,J]; field_simp; /-> ⊢ R e z ^ 2 * (R e z + 1) - z.ofLp k ^ 2 * (R e z * 2 + 1) = R e z ^ 2 * (R e z + 1) + -(z.ofLp k ^ 2 * (R e z + 1 + R e z)) -/ ring
abbrev X := Fin 12→Space
def v (i:Fin 12) (k:Fin 3) : X := Pi.single i (EuclideanSpace.single k 1)
abbrev M := molecule 12 6 nuclei
lemma ii {f g:X→ℝ} (s:M.IsState f) (c:Continuous g) (h:∀ x,f x=0→fderiv ℝ f x=0→ g x=0) : Integrable g :=
 c.integrable_of_hasCompactSupport (HasCompactSupport.intro s.2.1 fun x k=>h x (image_eq_zero_of_notMem_tsupport k) (fderiv_of_notMem_tsupport ℝ k))
def Q (e:ℝ) (f:X→ℝ) (i k) (x:X) := G e (x i) k*f x^2+F e (x i) k*(2*f x*fderiv ℝ f x (v i k))
lemma ibp {e:ℝ} (h:0<e) {f} (s:M.IsState f) (i k) : Integrable (Q e f i k) ∧ ∫ x,Q e f i k x=0 := by
 have c := s.1.continuous
 --> c : Continuous f
 have d := s.1.continuous_fderiv (by simp)
 --> d : Continuous (fderiv ℝ f)
 have a : Integrable (Q e f i k) := ii s (by unfold Q G F H J R; fun_prop (disch:=intros; positivity)) (by intro x a b; /-> x : X;  a : f x = 0;  b : fderiv ℝ f x = 0 -/ simp [Q,a])
 have b : Integrable (fun x:X=>F e (x i) k*f x^2) := ii s (by unfold F H R; fun_prop (disch:=intros; positivity)) (by intro x a b; /-> x : X;  a : f x = 0;  b : fderiv ℝ f x = 0  ⊢ F e (x i) k * f x ^ 2 = 0 -/ simp [a])
 have l (x:X) : HasLineDerivAt ℝ (fun x:X=>F e (x i) k*f x^2) (Q e f i k x) x (v i k) := by
  have u : HasDerivAt (fun t:ℝ=>F e ((x+t • v i k) i) k) (G e (x i) k) 0 := by
   refine HasDerivAt.fun_sum fun n _=>HasDerivAt.const_mul _ ?_
   --> n : Fin 8;  x✝ : n ∈ Finset.univ
   --> ⊢ HasDerivAt (fun t => ((x + t • v i k) i - P n).ofLp k * H (R e ((x + t • v i k) i - P n))) (H (R e (x i - P n)) - (x i - P n).ofLp k ^ 2 * J (R e (x i - P n))) 0
   simpa [v,add_sub_right_comm] using der h (x i-P n) k
  have t := ((s.1.differentiable (by simp)) x).hasFDerivAt.hasLineDerivAt (v i k)
  --> t : HasLineDerivAt ℝ f ((fderiv ℝ f x) (v i k)) x (v i k)
  unfold HasLineDerivAt at *
  --> t : HasDerivAt (fun t => f (x + t • v i k)) ((fderiv ℝ f x) (v i k)) 0
  --> ⊢ HasDerivAt (fun t => (fun x => F e (x i) k * f x ^ 2) (x + t • v i k)) (Q e f i k x) 0
  convert! u.fun_mul (t.fun_pow 2) using 1
  --> ⊢ Q e f i k x = G e (x i) k * f (x + 0 • v i k) ^ 2 + F e ((x + 0 • v i k) i) k * (↑2 * f (x + 0 • v i k) ^ (2 - 1) * (fderiv ℝ f x) (v i k))
  simp [Q]
 have := integral_bilinear_hasLineDerivAt_right_eq_neg_left_of_integrable (μ:=volume) (B:=ContinuousLinearMap.mul ℝ ℝ) (f:=fun _:X=>1) (f':=fun _=>0) (g:=fun x:X=>F e (x i) k*f x^2) (g':=Q e f i k) (v:=v i k) (by simp) (by simpa using a) (by simpa using b) (by intros; exact hasDerivAt_const _ _) (by intros; /-> x✝ : X;  a✝ : x✝ ∈ tsupport fun x => 1  ⊢ HasLineDerivAt ℝ (fun x => F e (x i) k * f x ^ 2) (Q e f i k x✝) x✝ (v i k) -/ exact l _)
 --> this : ∫ (x : X), ((ContinuousLinearMap.mul ℝ ℝ) 1) (Q e f i k x) = -∫ (x : X), ((ContinuousLinearMap.mul ℝ ℝ) 0) (F e (x i) k * f x ^ 2)
 exact ⟨a,by simpa using this⟩
abbrev K := kinetic M.mass
lemma Ke (f x) : K f x=∑ i,∑ k,fderiv ℝ f x (v i k)^2/2 := by simp [K,kinetic,molecule,v]
lemma Ki {f} (s:M.IsState f) : Integrable (K f) := by
 have d := s.1.continuous_fderiv (by simp)
 --> d : Continuous (fderiv ℝ f)
 exact ii s (by unfold K kinetic; fun_prop) (by intro x a b; /-> x : X;  a : f x = 0;  b : fderiv ℝ f x = 0  ⊢ K f x = 0 -/ simp [Ke,b])
lemma Ni {f} (s:M.IsState f) : Integrable (fun x=>f x^2) := integrable_of_integral_eq_one s.2.2.2
def A (e:ℝ) (f:X→ℝ) (x:X) := ∑ i,V e (x i)*f x^2
lemma Ap (e f x) : 0≤A e f x := Finset.sum_nonneg fun _ _=>mul_nonneg (Finset.sum_nonneg fun n _=>div_nonneg (Zp n) (Real.sqrt_nonneg _)) (sq_nonneg _)
lemma Abnd {e:ℝ} (h:0<e) {f} (s:M.IsState f) : ∫⁻ x,ENNReal.ofReal (A e f x)≤ENNReal.ofReal ((∫ x,K f x)+420) := by
 have c := s.1.continuous
 --> c : Continuous f
 have a : Integrable (A e f) := ii s (by unfold A V R; fun_prop (disch:=intros; positivity)) (by intro x a b; /-> x : X;  a : f x = 0;  b : fderiv ℝ f x = 0  ⊢ A e f x = 0 -/ simp [A,a])
 rw [←ofReal_integral_eq_lintegral_ofReal a (.of_forall (Ap e f))]
 --> ⊢ ENNReal.ofReal (∫ (x : X), A e f x) ≤ ENNReal.ofReal ((∫ (x : Fin 12 → Space), K f x) + 420)
 apply ENNReal.ofReal_le_ofReal
 --> ⊢ ∫ (x : X), A e f x ≤ (∫ (x : Fin 12 → Space), K f x) + 420
 have q (i) := integrable_finset_sum Finset.univ fun k _=>(ibp h s i k).1
 --> q : ∀ (i : Fin 12), Integrable (fun a => ∑ i_1, Q e f i i_1 a) volume
 have r := (integrable_finset_sum Finset.univ fun i _=>q i).div_const 2
 --> r : Integrable (fun x => (∑ i, ∑ i_1, Q e f i i_1 x) / 2) volume
 have z : ∫ x,∑ i,∑ k,Q e f i k x=0 := by
  rw [integral_finset_sum _ fun i _=>q i]
  --> ⊢ ∑ i, ∫ (a : X), ∑ i_1, Q e f i i_1 a = 0
  refine Finset.sum_eq_zero fun i _=>?_
  --> i : Fin 12;  x✝ : i ∈ Finset.univ
  rw [integral_finset_sum _ fun k _=>(ibp h s i k).1]
  --> ⊢ ∑ i_1, ∫ (a : X), Q e f i i_1 a = 0
  exact Finset.sum_eq_zero fun k _=>(ibp h s i k).2
 have n := (Ni s).const_mul 420
 --> n : Integrable (fun x => 420 * f x ^ 2) volume
 have m := integral_mono a (((Ki s).add n).add r) (fun x=>by
  --> x : X  ⊢ A e f x ≤ ((K f + fun x => 420 * f x ^ 2) + fun x => (∑ i, ∑ i_1, Q e f i i_1 x) / 2) x
  have t : 420*f x^2=∑ i:Fin 12,35*f x^2 := by simp; /-> ⊢ 420 * f x ^ 2 = 12 * (35 * f x ^ 2) -/ ring
  simp only [Pi.add_apply]
  --> ⊢ A e f x ≤ K f x + 420 * f x ^ 2 + (∑ i, ∑ i_1, Q e f i i_1 x) / 2
  rw [t,Ke,Finset.sum_div,←Finset.sum_add_distrib,←Finset.sum_add_distrib]
  --> ⊢ A e f x ≤ ∑ x_1, (∑ k, (fderiv ℝ f x) (v x_1 k) ^ 2 / 2 + 35 * f x ^ 2 + (∑ i, Q e f x_1 i x) / 2)
  refine Finset.sum_le_sum fun i _=>?_
  --> i : Fin 12;  x✝ : i ∈ Finset.univ
  --> ⊢ V e (x i) * f x ^ 2 ≤ ∑ k, (fderiv ℝ f x) (v i k) ^ 2 / 2 + 35 * f x ^ 2 + (∑ i_1, Q e f i i_1 x) / 2
  have l := mul_le_mul_of_nonneg_right (loc h (x i)) (sq_nonneg (f x))
  --> l : (2 * V e (x i) - 70) * f x ^ 2 ≤ (∑ k, (G e (x i) k - F e (x i) k ^ 2)) * f x ^ 2
  have u (k) := sq_nonneg (fderiv ℝ f x (v i k)+F e (x i) k*f x)
  --> u : ∀ (k : Fin 3), 0 ≤ ((fderiv ℝ f x) (v i k) + F e (x i) k * f x) ^ 2
  simp only [Fin.sum_univ_three,Q] at l ⊢
  --> l : (2 * V e (x i) - 70) * f x ^ 2 ≤ (G e (x i) 0 - F e (x i) 0 ^ 2 + (G e (x i) 1 - F e (x i) 1 ^ 2) + (G e (x i) 2 - F e (x i) 2 ^ 2)) * f x ^ 2
  --> ⊢ V e (x i) * f x ^ 2 ≤ (fderiv ℝ f x) (v i 0) ^ 2 / 2 + (fderiv ℝ f x) (v i 1) ^ 2 / 2 + (fderiv ℝ f x) (v i 2) ^ 2 / 2 + 35 * f x ^ 2 + (G e (x i) 0 * f x ^ 2 + F e (x i) 0 * (2 * f x * (fderiv ℝ f x) (v i 0)) + (G e (x i) 1 * f x ^ 2 + F e (x i) 1 * (2 * f x * (fderiv ℝ f x) (v i 1))) + (G e (x i) 2 * f x ^ 2 + F e (x i) 2 * (2 * f x * (fderiv ℝ f x) (v i 2)))) / 2
  linarith [u 0,u 1,u 2])
 --> m : ∫ (x : X), A e f x ≤ ∫ (x : X), ((K f + fun x => 420 * f x ^ 2) + fun x => (∑ i, ∑ i_1, Q e f i i_1 x) / 2) x
 rw [integral_add' ((Ki s).add n) r,integral_add' (Ki s) n,integral_div,z,integral_const_mul,s.2.2.2] at m
 --> m : ∫ (x : X), A e f x ≤ (∫ (a : Fin 12 → Space), K f a) + 420 * 1 + 0 / 2
 linarith
lemma A0 {f} (s:M.IsState f) : Integrable (A 0 f) ∧ ∫ x,A 0 f x≤(∫ x,K f x)+420 := by
 have c := s.1.continuous
 --> c : Continuous f
 have m (e) : Measurable (A e f) := by unfold A V R; /-> ⊢ Measurable fun x => ∑ i, (∑ n, Z n / √(∑ k, (x i - P n).ofLp k ^ 2 + e)) * f x ^ 2 -/ fun_prop
 have ne : ∀ᵐ x:X,∀ i n,x i≠P n := ae_all_iff.2 fun i=>ae_all_iff.2 fun n=>Measure.ae_eval_ne (fun _:Fin 12=>(volume:Measure Space)) i (P n)
 have b : ∫⁻ x,ENNReal.ofReal (A 0 f x)≤ENNReal.ofReal ((∫ x,K f x)+420) := by
  refine le_trans (le_of_eq (lintegral_congr_ae ?_)) ((lintegral_liminf_le (u:=atTop) fun n:ℕ=>(m (1/(n+1))).ennreal_ofReal).trans (liminf_le_of_frequently_le' (.of_forall fun n=>Abnd (by positivity) s)))
  --> ⊢ (fun x => ENNReal.ofReal (A 0 f x)) =ᵐ[volume] fun a => liminf (fun i => ENNReal.ofReal (A (1 / (↑i + 1)) f a)) atTop
  filter_upwards [ne] with x hx
  --> x : X;  hx : ∀ (i : Fin 12) (n : Fin 8), x i ≠ P n
  --> ⊢ ENNReal.ofReal (A 0 f x) = liminf (fun i => ENNReal.ofReal (A (1 / (↑i + 1)) f x)) atTop
  have t : ContinuousAt (fun e=>A e f x) 0 := by
   refine tendsto_finset_sum _ fun i _=>Tendsto.mul_const _ (tendsto_finset_sum _ fun n _=>tendsto_const_nhds.div ?_ (by simpa [R0,sub_eq_zero] using hx i n))
   --> i : Fin 12;  x✝¹ : i ∈ Finset.univ;  n : Fin 8;  x✝ : n ∈ Finset.univ
   --> ⊢ Tendsto (fun e => R e (x i - P n)) (𝓝 0) (𝓝 (R 0 (x i - P n)))
   exact Continuous.tendsto (by unfold R; fun_prop) _
  exact (ENNReal.tendsto_ofReal (t.tendsto.comp tendsto_one_div_add_atTop_nhds_zero_nat)).liminf_eq.symm
 have p : 0≤ᵐ[volume] A 0 f := .of_forall (Ap 0 f)
 have a : Integrable (A 0 f) := ⟨(m 0).aestronglyMeasurable,(hasFiniteIntegral_iff_ofReal p).2 (b.trans_lt ENNReal.ofReal_lt_top)⟩
 rw [←ofReal_integral_eq_lintegral_ofReal a p,ENNReal.ofReal_le_ofReal_iff (by simp only [Ke]; positivity)] at b
 --> b : ∫ (x : X), A 0 f x ≤ (∫ (x : Fin 12 → Space), K f x) + 420
 exact ⟨a,b⟩
def U (f:X→ℝ) (x:X) := (∑ i,∑ j∈Finset.Iio i,1/‖x i-x j‖)*f x^2
lemma En {f} (s:M.IsState f) : M.energy f=0 ∨ M.energy f=(∫ x,K f x)-(∫ x,A 0 f x)+nuclearRepulsion nuclei+∫ x,U f x := by
 have v (y) : (nuclei.map fun n=>n.1/‖y-n.2‖).sum=V 0 y := by
  simp only [V,R0]; /-> ⊢ (List.map (fun n => n.1 / ‖y - n.2‖) nuclei).sum = ∑ x, Z x / ‖y - P x‖ -/ rfl
 have e : M.energy f=∫ x,(K f-A 0 f+(fun x=>nuclearRepulsion nuclei*f x^2)+U f) x := by
  refine integral_congr_ae (.of_forall fun x=>?_)
  --> x : Fin 12 → Space  ⊢ (fun x => kinetic M.mass f x + M.potential x * f x ^ 2) x = …
  change K f x+(coulomb nuclei x+nuclearRepulsion nuclei)*_=_
  --> ⊢ K f x + (coulomb nuclei x + nuclearRepulsion nuclei) * f x ^ 2 = …
  simp only [coulomb,v,Pi.add_apply,Pi.sub_apply,A,U,Finset.sum_sub_distrib,←Finset.sum_mul]; /-> ⊢ K f x + (∑ x_1, ∑ j < x_1, 1 / ‖x x_1 - x j‖ - ∑ x_1, V 0 (x x_1) + nuclearRepulsion nuclei) * f x ^ 2 = K f x - (∑ x_1, V 0 (x x_1)) * f x ^ 2 + nuclearRepulsion nuclei * f x ^ 2 + (∑ x_1, ∑ j < x_1, 1 / ‖x x_1 - x j‖) * f x ^ 2 -/ ring
 have a := (Ki s).sub (A0 s).1
 --> a : Integrable (K f - A 0 f) volume
 have n := (Ni s).const_mul (nuclearRepulsion nuclei)
 --> n : Integrable (fun x => nuclearRepulsion nuclei * f x ^ 2) volume
 rw [e]
 --> ⊢ ∫ (x : Fin 12 → Space), ((K f - A 0 f + fun x => nuclearRepulsion nuclei * f x ^ 2) + U f) x = 0 ∨ ∫ (x : Fin 12 → Space), ((K f - A 0 f + fun x => nuclearRepulsion nuclei * f x ^ 2) + U f) x = …
 by_cases u : Integrable (U f)
 --> u : Integrable (U f) volume
 · right; /-> ⊢ ∫ (x : Fin 12 → Space), ((K f - A 0 f + fun x => nuclearRepulsion nuclei * f x ^ 2) + U f) x = ((∫ (x : Fin 12 → Space), K f x) - ∫ (x : X), A 0 f x) + nuclearRepulsion nuclei + ∫ (x : X), U f x -/ rw [integral_add' (a.add n) u,integral_add' a n,integral_sub' (Ki s) (A0 s).1,integral_const_mul,s.2.2.2,mul_one]
 --> u : ¬Integrable (U f) volume
 · exact .inl (integral_undef fun h=>u ((integrable_add_iff_integrable_right (a.add n)).1 h))
lemma low : ∀ e∈M.energy '' {f|M.IsState f},-398.8≤e := by
 rintro _ ⟨f,s,rfl⟩
 --> f : (Fin 12 → Space) → ℝ;  s : f ∈ {f | M.IsState f}  ⊢ -398.8 ≤ M.energy f
 have : 0≤∫ x,U f x := by unfold U; /-> ⊢ 0 ≤ ∫ (x : X), (∑ i, ∑ j < i, 1 / ‖x i - x j‖) * f x ^ 2 -/ positivity
 rcases En s with h|h <;> linarith [nr.1,(A0 s).2]
lemma ex : ∃ f:X→ℝ,ContDiff ℝ (⊤:ℕ∞) f ∧ HasCompactSupport f ∧ Pauli 6 f ∧ 0<∫ x,f x^2 := by
 let b : ContDiffBump (0:Space) := ⟨12,13,by norm_num,by norm_num⟩
 let f (x:X) := (∏ i,b (x i))*(Matrix.vandermonde fun i=>x i 0).det
 have c : ContDiff ℝ (⊤:ℕ∞) f := by
  simp only [f,Matrix.det_vandermonde]
  --> ⊢ ContDiff ℝ ↑⊤ fun x => (∏ i, ↑b (x i)) * ∏ i, ∏ j > i, ((x j).ofLp 0 - (x i).ofLp 0)
  exact (contDiff_prod fun i _=>b.contDiff.comp (by fun_prop)).mul (contDiff_prod fun i _=>contDiff_prod fun j _=>by fun_prop)
 have s : HasCompactSupport f := by
  refine HasCompactSupport.intro (isCompact_univ_pi fun _=>b.hasCompactSupport) fun x h=>?_
  --> x : X;  h : x ∉ Set.univ.pi fun x => tsupport ↑b  ⊢ f x = 0
  obtain ⟨i,h⟩ := not_forall.1 (mt Set.mem_univ_pi.2 h)
  --> i : Fin 12;  h : x i ∉ tsupport ↑b
  exact mul_eq_zero_of_left (Finset.prod_eq_zero (Finset.mem_univ i) (image_eq_zero_of_notMem_tsupport (f:=b) h)) _
 refine ⟨f,c,s,fun i j h _ x=>?_,?_⟩
 --> i j : Fin 12;  h : i ≠ j;  x✝ : ↑i < 6 ↔ ↑j < 6;  x : Fin 12 → Space
 --> ⊢ f (x ∘ ⇑(Equiv.swap i j)) = -f x
 · have d := Matrix.det_permute (Equiv.swap i j) (Matrix.vandermonde fun i=>x i 0)
   --> d : ((Matrix.vandermonde fun i => (x i).ofLp 0).submatrix (⇑(Equiv.swap i j)) id).det = ↑↑(Equiv.Perm.sign (Equiv.swap i j)) * (Matrix.vandermonde fun i => (x i).ofLp 0).det
   refine (congrArg₂ (·*·) (Equiv.prod_comp (Equiv.swap i j) fun i=>b (x i)) d).trans ?_
   --> ⊢ (∏ i, ↑b (x i)) * (↑↑(Equiv.Perm.sign (Equiv.swap i j)) * (Matrix.vandermonde fun i => (x i).ofLp 0).det) = -f x
   simp [f,h]
 --> ⊢ 0 < ∫ (x : X), f x ^ 2
 · refine (c.continuous.pow 2).integral_pos_of_hasCompactSupport_nonneg_nonzero (x:=fun i=>EuclideanSpace.single 0 (i.val:ℝ)) (s.comp_left (g:=fun t:ℝ=>t^2) (by simp)) (fun x=>sq_nonneg _) (pow_ne_zero 2 (mul_ne_zero ?_ ?_))
   --> ⊢ ∏ i, ↑b ((fun i => EuclideanSpace.single 0 ↑↑i) i) ≠ 0
   · refine Finset.prod_ne_zero_iff.2 fun i _=>?_
     --> i : Fin 12;  x✝ : i ∈ Finset.univ
     rw [b.one_of_mem_closedBall (by simp [b])]; /-> ⊢ 1 ≠ 0 -/ simp
   --> ⊢ (Matrix.vandermonde fun i => ((fun i => EuclideanSpace.single 0 ↑↑i) i).ofLp 0).det ≠ 0
   · rw [Matrix.det_vandermonde_ne_zero_iff]; intro i j h; /-> i j : Fin 12;  h : (fun i => ((fun i => EuclideanSpace.single 0 ↑↑i) i).ofLp 0) i = (fun i => ((fun i => EuclideanSpace.single 0 ↑↑i) i).ofLp 0) j  ⊢ i = j -/ simpa [Fin.ext_iff] using h
lemma up : ∃ f,M.IsState f ∧ M.energy f<21.41 := by
 obtain ⟨f,c,s,p,n⟩ := ex
 --> f : X → ℝ;  c : ContDiff ℝ (↑⊤) f;  s : HasCompactSupport f;  p : Pauli 6 f
 --> n : 0 < ∫ (x : X), f x ^ 2
 let N := ∫ x,f x^2
 have l : ∀ᶠ t:ℝ in 𝓝 0,t^2/N*(∫ x,K f x)+t/N*(∫ x,U f x)<0.01 := ContinuousAt.eventually_lt (by fun_prop) continuousAt_const (by norm_num)
 obtain ⟨t,h,l⟩ := l.exists_gt
 --> t : ℝ;  h : 0 < t;  l : (t ^ 2 / N * ∫ (x : Fin 12 → Space), K f x) + t / N * ∫ (x : X), U f x < 1e-2
 have np : 0<N := n
 obtain ⟨a,ha⟩ : ∃ a:ℝ,a^2=t^36/N := ⟨_,Real.sq_sqrt (by positivity)⟩
 let g (x:X) := a*f (t • x)
 have sc (u z:X→ℝ) (b:ℝ) (e:∀ x,u x=b*a^2*z (t • x)) : ∫ x,u x=b/N*∫ x,z x := by
  have d : Module.finrank ℝ X=36 := by simp [Module.finrank_pi_fintype]
  simp only [e]
  --> ⊢ ∫ (x : X), b * a ^ 2 * z (t • x) = b / N * ∫ (x : X), z x
  rw [integral_const_mul,Measure.integral_comp_smul_of_nonneg volume z t (hR:=h.le),d,ha,smul_eq_mul]; /-> ⊢ b * (t ^ 36 / N) * ((t ^ 36)⁻¹ * ∫ (x : X), z x) = b / N * ∫ (x : X), z x -/ field_simp
 have S : M.IsState g := by
  refine ⟨by fun_prop,(s.comp_smul h.ne').mul_left,fun i j u v x=>?_,?_⟩
  --> i j : Fin 12;  u : i ≠ j;  v : ↑i < 6 ↔ ↑j < 6;  x : Fin 12 → Space
  --> ⊢ g (x ∘ ⇑(Equiv.swap i j)) = -g x
  · exact (congrArg (a*·) (p i j u v (t • x))).trans (mul_neg _ _)
  --> ⊢ ∫ (x : Fin 12 → Space), g x ^ 2 = 1
  · rw [sc _ (fun x=>f x^2) 1 (fun x=>by simp [g,mul_pow])]; /-> ⊢ 1 / N * ∫ (x : X), f x ^ 2 = 1 -/ exact one_div_mul_cancel np.ne'
 have k := sc (K g) (K f) (t^2) fun x=>by
  --> x : X  ⊢ K g x = t ^ 2 * a ^ 2 * K f (t • x)
  have d : HasFDerivAt g _ x := (((c.differentiable (by simp)) (t • x)).hasFDerivAt.comp x ((hasFDerivAt_id x).const_smul t)).const_mul a
  --> d : HasFDerivAt g (a • fderiv ℝ f (t • x) ∘SL (t • ContinuousLinearMap.id ℝ X)) x
  simp only [Ke,d.fderiv,Finset.mul_sum]
  --> ⊢ ∑ x_1, ∑ x_2, (a • fderiv ℝ f (t • x) ∘SL (t • ContinuousLinearMap.id ℝ X)) (v x_1 x_2) ^ 2 / 2 = ∑ x_1, ∑ i, t ^ 2 * a ^ 2 * ((fderiv ℝ f (t • x)) (v x_1 i) ^ 2 / 2)
  refine Finset.sum_congr rfl fun i _=>Finset.sum_congr rfl fun j _=>?_
  --> i : Fin 12;  x✝¹ : i ∈ Finset.univ;  j : Fin 3;  x✝ : j ∈ Finset.univ
  --> ⊢ … (v i j) ^ 2 / 2 = t ^ 2 * a ^ 2 * ((fderiv ℝ f (t • x)) (v i j) ^ 2 / 2)
  simp; /-> ⊢ (a * (t * (fderiv ℝ f (t • x)) (v i j))) ^ 2 / 2 = t ^ 2 * a ^ 2 * ((fderiv ℝ f (t • x)) (v i j) ^ 2 / 2) -/ ring
 --> k : ∫ (x : X), K g x = t ^ 2 / N * ∫ (x : X), K f x
 have u := sc (U g) (U f) t fun x=>by
  --> x : X  ⊢ U g x = t * a ^ 2 * U f (t • x)
  simp only [U,g,Finset.sum_mul,Finset.mul_sum,Pi.smul_apply,←smul_sub,norm_smul,Real.norm_of_nonneg h.le]
  --> ⊢ ∑ x_1, ∑ i < x_1, 1 / ‖x x_1 - x i‖ * (a * f (t • x)) ^ 2 = ∑ x_1, ∑ i < x_1, t * a ^ 2 * (1 / (t * ‖x x_1 - x i‖) * f (t • x) ^ 2)
  refine Finset.sum_congr rfl fun i _=>Finset.sum_congr rfl fun j _=>?_
  --> i : Fin 12;  x✝¹ : i ∈ Finset.univ;  j : Fin 12;  x✝ : j ∈ Finset.Iio i
  --> ⊢ 1 / ‖x i - x j‖ * (a * f (t • x)) ^ 2 = t * a ^ 2 * (1 / (t * ‖x i - x j‖) * f (t • x) ^ 2)
  field_simp
 --> u : ∫ (x : X), U g x = t / N * ∫ (x : X), U f x
 have : 0≤∫ x,A 0 g x := integral_nonneg (Ap 0 g)
 refine ⟨g,S,?_⟩
 --> ⊢ M.energy g < 21.41
 rcases En S with e|e <;> linarith [nr.2]
theorem main : Facts → Claim (-398.8) ∧ ¬Claim (21.41) := by
 intro _
 --> a✝ : Facts
 obtain ⟨f,s,h⟩ := up
 --> f : (Fin 12 → Space) → ℝ;  s : M.IsState f;  h : M.energy f < 21.41
 exact ⟨le_csInf ⟨_,f,s,rfl⟩ low,not_le.2 (lt_of_le_of_lt (csInf_le ⟨_,low⟩ ⟨f,s,rfl⟩) h)⟩
```
